# Li₂NH₂⁺: indirect repulsion: bounds proved in Lean

## Problem

I want rigorous lower and upper bounds on the indirect, or exchange-correlation, part of the electrons' repulsion in the ground state of the ion Li₂NH₂⁺ (SMILES [Li][NH2+][Li]). That is the mean of 1/rᵢⱼ summed over the pairs of electrons, less ½ ∫∫ ρ(r) ρ(r′)/|r − r′|, where ρ is the electron density, in hartree. The Hamiltonian is the nonrelativistic Coulomb one, with fixed point nuclei, whose positions the Lean file below gives in bohr. If the lowest level is degenerate, I want the least value over its real wave functions.

## Result

The exact value is between -2940.001 and 1575.001.

## The claim in Lean 4

```lean
import Mathlib

open MeasureTheory

abbrev Space := EuclideanSpace ℝ (Fin 3)

/-- `N` quantum particles: their masses, their potential energy, and a condition on their wave function. -/
structure Particles (N : ℕ) where
  mass : Fin N → ℝ
  potential : (Fin N → Space) → ℝ
  Allowed : ((Fin N → Space) → ℝ) → Prop

def Particles.IsState {N : ℕ} (S : Particles N) (ψ : (Fin N → Space) → ℝ) : Prop :=
  ContDiff ℝ (⊤ : ℕ∞) ψ ∧ HasCompactSupport ψ ∧ S.Allowed ψ ∧ ∫ x, ψ x ^ 2 = 1

noncomputable def kinetic {N : ℕ} (mass : Fin N → ℝ) (ψ : (Fin N → Space) → ℝ)
    (x : Fin N → Space) : ℝ :=
  ∑ i, ∑ k, fderiv ℝ ψ x (Pi.single i (EuclideanSpace.single k 1)) ^ 2 / (2 * mass i)

noncomputable def Particles.energy {N : ℕ} (S : Particles N) (ψ : (Fin N → Space) → ℝ) : ℝ :=
  ∫ x, (kinetic S.mass ψ x + S.potential x * ψ x ^ 2)

noncomputable def Particles.groundEnergy {N : ℕ} (S : Particles N) : ℝ :=
  sInf (S.energy '' {ψ | S.IsState ψ})

/-- The Pauli principle for electrons, of which the first `up` have spin up and the rest spin down. -/
def Pauli {N : ℕ} (up : ℕ) (ψ : (Fin N → Space) → ℝ) : Prop :=
  ∀ i j : Fin N, i ≠ j → (i.val < up ↔ j.val < up) → ∀ x, ψ (x ∘ Equiv.swap i j) = -ψ x

/-- The Coulomb energy of electrons at `x`, among nuclei given as (charge, position). -/
noncomputable def coulomb {N : ℕ} (nuclei : List (ℝ × Space)) (x : Fin N → Space) : ℝ :=
  ∑ i, ((∑ j ∈ Finset.Iio i, 1 / ‖x i - x j‖) - (nuclei.map fun n => n.1 / ‖x i - n.2‖).sum)

/-- The Coulomb repulsion of the nuclei, with each pair counted once. -/
noncomputable def nuclearRepulsion : List (ℝ × Space) → ℝ
  | [] => 0
  | n :: rest => (rest.map fun m => n.1 * m.1 / ‖n.2 - m.2‖).sum + nuclearRepulsion rest

/-- `N` electrons, `up` of them with spin up, among fixed nuclei. -/
noncomputable def molecule (N up : ℕ) (nuclei : List (ℝ × Space)) : Particles N where
  mass _ := 1
  potential x := coulomb nuclei x + nuclearRepulsion nuclei
  Allowed := Pauli up

/-- The same particles, with a further condition on their wave function. -/
def Particles.restrict {N : ℕ} (S : Particles N) (P : ((Fin N → Space) → ℝ) → Prop) : Particles N :=
  { S with Allowed := fun ψ => S.Allowed ψ ∧ P ψ }

/-- The same particles, with `V` added to their potential energy. -/
def Particles.perturb {N : ℕ} (S : Particles N) (V : (Fin N → Space) → ℝ) : Particles N :=
  { S with potential := fun x => S.potential x + V x }

/-- The energy levels, by the min-max principle. They are counted from 0, with multiplicity. -/
noncomputable def Particles.level {N : ℕ} (S : Particles N) (k : ℕ) : ℝ :=
  sInf {E | ∃ ψ : Fin (k + 1) → (Fin N → Space) → ℝ, ∀ c : Fin (k + 1) → ℝ, ∑ a, c a ^ 2 = 1 →
    S.IsState (∑ a, c a • ψ a) ∧ S.energy (∑ a, c a • ψ a) ≤ E}

noncomputable def mean {N : ℕ} (f ψ : (Fin N → Space) → ℝ) : ℝ :=
  ∫ x, f x * ψ x ^ 2

/-- The value of `A` in the ground state, or its least value if there are several: the lower limit of
`A ψ` as the energy of `ψ` tends to the lowest. -/
noncomputable def Particles.groundValue {N : ℕ} (S : Particles N) (A : ((Fin N → Space) → ℝ) → ℝ) : ℝ :=
  sSup {a | ∃ ε > 0, ∀ ψ, S.IsState ψ → S.energy ψ ≤ S.groundEnergy + ε → a ≤ A ψ}

/-- The sum of `g` of the distance over the pairs of electrons, with each pair counted once. -/
noncomputable def pairSum {N : ℕ} (g : ℝ → ℝ) (x : Fin N → Space) : ℝ :=
  ∑ i, ∑ j ∈ Finset.Iio i, g ‖x i - x j‖

/-- The classical repulsion of the electron density with itself, ½ ∫∫ ρ(r) ρ(r') / |r - r'|. -/
noncomputable def directEnergy {N : ℕ} (ψ : (Fin N → Space) → ℝ) : ℝ :=
  mean (fun x => mean (fun y => ∑ i, ∑ j, 1 / ‖x i - y j‖) ψ) ψ / 2

noncomputable def nuclei : List (ℝ × Space) :=
  [(3, !₂[-3.233, 0, -1.085]), (7, !₂[0, 0, 0.451]), (3, !₂[3.233, 0, -1.085]),
   (1, !₂[0, 1.513, 1.675]), (1, !₂[0, -1.513, 1.675])]

noncomputable def quantity : ℝ :=
  (molecule 14 7 nuclei).groundValue fun ψ => mean (pairSum fun r => 1 / r) ψ - directEnergy ψ

def Claim (bound : ℝ) : Prop :=
  bound ≤ quantity
```

No numerical facts are assumed, so `Facts` below is just `True`.

## Proof

Comments that start with `-->` or `/->` are Lean's own output: what is new in the first goal and its hypotheses before the next tactic, apart from very long entries. In them, … is a subterm that hasn't changed since that goal or hypothesis was last shown.

```lean
noncomputable section
open Filter Topology
abbrev X := Fin 14 → Space
abbrev M := molecule 14 7 nuclei
abbrev ee (i : Fin 14) (k : Fin 3) : X := Pi.single i (EuclideanSpace.single k 1)
variable {f : X → ℝ}
lemma cd (h : M.IsState f) (v : X) : Continuous fun x => fderiv ℝ f x v :=
  (h.1.continuous_fderiv (by simp)).clm_apply continuous_const
lemma ic (h : M.IsState f) {g : X → ℝ} (c : Continuous g) (z : ∀ x, f x=0 → g x=0) : Integrable g :=
  c.integrable_of_hasCompactSupport (h.2.1.mono fun x a b => a (z x b))
lemma iq (h : M.IsState f) {g : X → ℝ} (c : Continuous g) : Integrable fun x => g x*f x^2 :=
  ic h (c.mul (h.1.continuous.pow 2)) (by simp +contextual)
lemma ik (h : M.IsState f) (v : X) : Integrable fun x => fderiv ℝ f x v^2 :=
  ((cd h v).pow 2).integrable_of_hasCompactSupport ((h.2.1.fderiv ℝ).mono fun x a b => a (by simp [b]))
lemma ibp (h : M.IsState f) (v : X) (g d : X → ℝ) (c : Continuous g) (e : Continuous d)
    (H : ∀ x, HasLineDerivAt ℝ g (d x) x v) :
    ∫ x, (d x-g x^2)*f x^2 ≤ ∫ x, fderiv ℝ f x v^2 := by
  have c1 := cd h v
  --> c1 : Continuous fun x => (fderiv ℝ f x) v
  have c2 := h.1.continuous
  --> c2 : Continuous f
  have I : Integrable fun x => g x*(2*f x*fderiv ℝ f x v) := ic h (by fun_prop) (by simp +contextual)
  have Q (x) : HasLineDerivAt ℝ (fun x => f x^2) (2*f x*fderiv ℝ f x v) x v := by
    simpa using ((h.1.differentiable (by simp) x).hasFDerivAt.pow 2).hasLineDerivAt v
  have B := integral_bilinear_hasLineDerivAt_right_eq_neg_left_of_integrable (μ:=volume)
    (B:=ContinuousLinearMap.mul ℝ ℝ) (iq h e) I (iq h c) (fun x _ => H x) (fun x _ => Q x)
  --> B : ∫ (x : X), ((ContinuousLinearMap.mul ℝ ℝ) (g x)) (2 * f x * (fderiv ℝ f x) v) = -∫ (x : X), ((ContinuousLinearMap.mul ℝ ℝ) (d x)) (f x ^ 2)
  simp only [ContinuousLinearMap.mul_apply'] at B
  --> B : ∫ (x : X), g x * (2 * f x * (fderiv ℝ f x) v) = -∫ (x : X), d x * f x ^ 2
  have J := integral_mono (iq h (g:=fun x => d x-g x^2) (by fun_prop)) (((iq h e).add I).add (ik h v))
    (fun x => by simp only [Pi.add_apply]; /-> x : X  ⊢ (d x - g x ^ 2) * f x ^ 2 ≤ d x * f x ^ 2 + g x * (2 * f x * (fderiv ℝ f x) v) + (fderiv ℝ f x) v ^ 2 -/ nlinarith [sq_nonneg (g x*f x+fderiv ℝ f x v)])
  --> J : ∫ (x : X), (d x - g x ^ 2) * f x ^ 2 ≤ ∫ (x : X), (((fun x => d x * f x ^ 2) + fun x => g x * (2 * f x * (fderiv ℝ f x) v)) + fun x => (fderiv ℝ f x) v ^ 2) x
  rw [integral_add' ((iq h e).add I) (ik h v),integral_add' (iq h e) I] at J
  --> J : … ≤ ((∫ (a : X), d a * f a ^ 2) + ∫ (a : X), g a * (2 * f a * (fderiv ℝ f a) v)) + ∫ (a : X), (fderiv ℝ f a) v ^ 2
  linarith
def K (f : X → ℝ) (i : Fin 14) := ∑ k, ∫ x, fderiv ℝ f x (ee i k)^2
lemma reg (h : M.IsState f) (i) (u : X → Space) (c : Continuous u)
    (H : ∀ x k (s:ℝ), u (x+s • ee i k)=u x+s • EuclideanSpace.single k 1) (t e : ℝ) (p : 0<e) :
    2*t*(∫ x, 1/√(‖u x‖^2+e)*f x^2) ≤ K f i+t^2 := by
  let r x := √(‖u x‖^2+e)
  have rp (x) : 0<r x := by dsimp [r]; /-> ⊢ 0 < √(‖u x‖ ^ 2 + e) -/ positivity
  have rn (x) := (rp x).ne'
  --> rn : ∀ (x : X), r x ≠ 0
  have rc : Continuous r := by fun_prop
  let g (k : Fin 3) x := t*(u x k/r x)
  let d (k : Fin 3) x := t*(1-(u x k/r x)^2)/r x
  have gc (k) : Continuous (g k) := by dsimp only [g]; /-> ⊢ Continuous fun x => t * ((u x).ofLp k / r x) -/ fun_prop (disch:=first | exact rn | exact rn _)
  have dc (k) : Continuous (d k) := by dsimp only [d]; /-> ⊢ Continuous fun x => t * (1 - ((u x).ofLp k / r x) ^ 2) / r x -/ fun_prop (disch:=first | exact rn | exact rn _)
  have B (k) := ibp h (ee i k) _ _ (gc k) (dc k) (fun x => by
    --> k : Fin 3;  x : X  ⊢ HasLineDerivAt ℝ (g k) (d k x) x (ee i k)
    have a := ((hasDerivAt_id' (0:ℝ)).smul_const (EuclideanSpace.single k (1:ℝ))).const_add (u x)
    --> a : HasDerivAt (fun x_1 => u x + x_1 • EuclideanSpace.single k 1) (1 • EuclideanSpace.single k 1) 0
    have b := (a.norm_sq.add_const e).sqrt (by positivity)
    --> b : HasDerivAt (fun y => √(‖u x + y • EuclideanSpace.single k 1‖ ^ 2 + e)) (2 * inner ℝ (u x + 0 • EuclideanSpace.single k 1) (1 • EuclideanSpace.single k 1) / (2 * √(‖u x + 0 • EuclideanSpace.single k 1‖ ^ 2 + e))) 0
    have q := (((hasDerivAt_id' (0:ℝ)).const_add (u x k)).fun_div b (by positivity)).const_mul t
    --> q : HasDerivAt (fun y => t * (((u x).ofLp k + y) / √(‖u x + y • EuclideanSpace.single k 1‖ ^ 2 + e))) (t * ((1 * √(‖u x + 0 • EuclideanSpace.single k 1‖ ^ 2 + e) - ((u x).ofLp k + 0) * (2 * inner ℝ (u x + 0 • EuclideanSpace.single k 1) (1 • EuclideanSpace.single k 1) / (2 * √(‖u x + 0 • EuclideanSpace.single k 1‖ ^ 2 + e)))) / √(‖u x + 0 • EuclideanSpace.single k 1‖ ^ 2 + e) ^ 2)) 0
    unfold HasLineDerivAt
    --> ⊢ HasDerivAt (fun t => g k (x + t • ee i k)) (d k x) 0
    simp only [g,r,H]
    --> ⊢ HasDerivAt (fun t_1 => t * ((u x + t_1 • EuclideanSpace.single k 1).ofLp k / √(‖u x + t_1 • EuclideanSpace.single k 1‖ ^ 2 + e))) (d k x) 0
    refine (q.congr_deriv ?_).congr_of_eventuallyEq (.of_forall fun s => by simp)
    --> ⊢ t * ((1 * √(‖u x + 0 • EuclideanSpace.single k 1‖ ^ 2 + e) - ((u x).ofLp k + 0) * (2 * inner ℝ (u x + 0 • EuclideanSpace.single k 1) (1 • EuclideanSpace.single k 1) / (2 * √(‖u x + 0 • EuclideanSpace.single k 1‖ ^ 2 + e)))) / √(‖u x + 0 • EuclideanSpace.single k 1‖ ^ 2 + e) ^ 2) = d k x
    simp [d,r,EuclideanSpace.inner_single_right]
    --> ⊢ t * ((√(‖u x‖ ^ 2 + e) - (u x).ofLp k * (2 * (u x).ofLp k / (2 * √(‖u x‖ ^ 2 + e)))) / √(‖u x‖ ^ 2 + e) ^ 2) = t * (1 - ((u x).ofLp k / √(‖u x‖ ^ 2 + e)) ^ 2) / √(‖u x‖ ^ 2 + e)
    field_simp)
  --> B : ∀ (k : Fin 3), ∫ (x : X), (d k x - g k x ^ 2) * f x ^ 2 ≤ ∫ (x : X), (fderiv ℝ f x) (ee i k) ^ 2
  have I (k) := iq h (g:=fun x => d k x-g k x^2) ((dc k).sub ((gc k).pow 2))
  --> I : ∀ (k : Fin 3), Integrable (fun x => (d k x - g k x ^ 2) * f x ^ 2) volume
  have S := Finset.sum_le_sum (s:=.univ) fun k _ => B k
  --> S : ∑ i, ∫ (x : X), (d i x - g i x ^ 2) * f x ^ 2 ≤ ∑ i_1, ∫ (x : X), (fderiv ℝ f x) (ee i i_1) ^ 2
  rw [← integral_finset_sum _ fun k _ => I k] at S
  --> S : ∫ (a : X), ∑ i, (d i a - g i a ^ 2) * f a ^ 2 ≤ ∑ i_1, ∫ (x : X), (fderiv ℝ f x) (ee i i_1) ^ 2
  have J := (iq h (g:=fun x => 1/r x) (continuous_const.div rc rn)).const_mul (2*t)
  --> J : Integrable (fun x => 2 * t * (1 / r x * f x ^ 2)) volume
  have L := iq h (continuous_const (y:=t^2))
  --> L : Integrable (fun x => t ^ 2 * f x ^ 2) volume
  by_cases tp : 0≤t
  swap
  --> tp : ¬0 ≤ t
  · exact (mul_nonpos_of_nonpos_of_nonneg (by linarith) (by positivity)).trans (by unfold K; /-> ⊢ 0 ≤ (∑ k, ∫ (x : X), (fderiv ℝ f x) (ee i k) ^ 2) + t ^ 2 -/ positivity)
  --> tp : 0 ≤ t
  have T := integral_mono (J.sub L) (integrable_finset_sum .univ fun k _ => I k) (fun x => by
    --> x : X
    --> ⊢ ((fun x => 2 * t * (1 / r x * f x ^ 2)) - fun x => t ^ 2 * f x ^ 2) x ≤ ∑ i, (d i x - g i x ^ 2) * f x ^ 2
    have z : ∑ k, (u x k/r x)^2 ≤ 1 := by
      simp only [div_pow,← Finset.sum_div,← EuclideanSpace.real_norm_sq_eq]
      --> ⊢ ‖u x‖ ^ 2 / r x ^ 2 ≤ 1
      rw [div_le_one (pow_pos (rp x) 2),Real.sq_sqrt (by positivity)]; /-> ⊢ ‖u x‖ ^ 2 ≤ ‖u x‖ ^ 2 + e -/ linarith
    have := rp x
    --> this : 0 < r x
    have w := mul_le_mul_of_nonneg_left z (show 0≤(t/r x+t^2)*f x^2 by positivity)
    --> w : (t / r x + t ^ 2) * f x ^ 2 * ∑ k, ((u x).ofLp k / r x) ^ 2 ≤ (t / r x + t ^ 2) * f x ^ 2 * 1
    simp only [Fin.sum_univ_three,Pi.sub_apply,d,g] at w ⊢
    --> w : (t / r x + t ^ 2) * f x ^ 2 * (((u x).ofLp 0 / r x) ^ 2 + ((u x).ofLp 1 / r x) ^ 2 + ((u x).ofLp 2 / r x) ^ 2) ≤ (t / r x + t ^ 2) * f x ^ 2 * 1
    --> ⊢ 2 * t * (1 / r x * f x ^ 2) - t ^ 2 * f x ^ 2 ≤ (t * (1 - ((u x).ofLp 0 / r x) ^ 2) / r x - (t * ((u x).ofLp 0 / r x)) ^ 2) * f x ^ 2 + (t * (1 - ((u x).ofLp 1 / r x) ^ 2) / r x - (t * ((u x).ofLp 1 / r x)) ^ 2) * f x ^ 2 + (t * (1 - ((u x).ofLp 2 / r x) ^ 2) / r x - (t * ((u x).ofLp 2 / r x)) ^ 2) * f x ^ 2
    linear_combination w)
  --> T : ∫ (x : X), ((fun x => 2 * t * (1 / r x * f x ^ 2)) - fun x => t ^ 2 * f x ^ 2) x ≤ ∫ (x : X), ∑ i, (d i x - g i x ^ 2) * f x ^ 2
  rw [integral_sub' J L,integral_const_mul,integral_const_mul,h.2.2.2] at T
  --> T : (2 * t * ∫ (a : X), 1 / r a * f a ^ 2) - t ^ 2 * 1 ≤ ∫ (x : X), ∑ i, (d i x - g i x ^ 2) * f x ^ 2
  exact sub_le_iff_le_add.1 (by simpa only [mul_one,K,r] using T.trans S)
lemma cou (h : M.IsState f) (i) (u : X → Space) (c : Continuous u)
    (H : ∀ x k (s:ℝ), u (x+s • ee i k)=u x+s • EuclideanSpace.single k 1) :
    Integrable (fun x => 1/‖u x‖*f x^2) ∧ ∀ t>0, 2*t*mean (fun x => 1/‖u x‖) f ≤ K f i+t^2 := by
  have cf := h.1.continuous
  --> cf : Continuous f
  let g (n:ℕ) x := 1/√(‖u x‖^2+1/(n+1))*f x^2
  have I (n) : Integrable (g n) := iq h (continuous_const.div (by fun_prop) fun x => by positivity)
  have B (t:ℝ) (p:0<t) : ∫⁻ x, ENNReal.ofReal (1/‖u x‖*f x^2) ≤ .ofReal ((K f i+t^2)/(2*t)) := by
    refine le_trans (lintegral_mono fun x => ?_) ((lintegral_liminf_le' (u:=atTop) fun n => (I n).aemeasurable.ennreal_ofReal).trans ?_)
    --> x : X  ⊢ ENNReal.ofReal (1 / ‖u x‖ * f x ^ 2) ≤ liminf (fun i => ENNReal.ofReal (g i x)) atTop
    · by_cases z : ‖u x‖=0
      --> z : ‖u x‖ = 0
      · simp [z]
      --> z : ¬‖u x‖ = 0
      have a := ((tendsto_one_div_add_atTop_nhds_zero_nat (𝕜:=ℝ)).const_add (‖u x‖^2)).sqrt
      --> a : Tendsto (fun x_1 => √(‖u x‖ ^ 2 + 1 / (↑x_1 + 1))) atTop (𝓝 √(‖u x‖ ^ 2 + 0))
      rw [add_zero,Real.sqrt_sq (norm_nonneg _)] at a
      --> a : Tendsto (fun x_1 => √(‖u x‖ ^ 2 + 1 / (↑x_1 + 1))) atTop (𝓝 ‖u x‖)
      exact (ENNReal.tendsto_ofReal (((tendsto_const_nhds (x:=(1:ℝ))).div a z).mul_const (f x^2))).liminf_eq.ge
    --> ⊢ liminf (fun i => ∫⁻ (a : X), ENNReal.ofReal (g i a)) atTop ≤ ENNReal.ofReal ((K f i + t ^ 2) / (2 * t))
    · refine liminf_le_of_frequently_le' (.of_forall fun n => ?_)
      --> n : ℕ  ⊢ ∫⁻ (a : X), ENNReal.ofReal (g n a) ≤ ENNReal.ofReal ((K f i + t ^ 2) / (2 * t))
      rw [← ofReal_integral_eq_lintegral_ofReal (I n) (.of_forall fun x => by dsimp [g]; /-> x : X  ⊢ 0 ≤ 1 / √(‖u x‖ ^ 2 + 1 / (↑n + 1)) * f x ^ 2 -/ positivity)]
      --> ⊢ ENNReal.ofReal (∫ (x : X), g n x) ≤ ENNReal.ofReal ((K f i + t ^ 2) / (2 * t))
      exact ENNReal.ofReal_le_ofReal ((le_div_iff₀' (by positivity)).2 (reg h i u c H t _ (by positivity)))
  have P : 0 ≤ᵐ[volume] fun x => 1/‖u x‖*f x^2 := .of_forall fun x => by dsimp; /-> x : X  ⊢ 0 ≤ 1 / ‖u x‖ * f x ^ 2 -/ positivity
  have J : Integrable (fun x => 1/‖u x‖*f x^2) := ⟨Measurable.aestronglyMeasurable (by fun_prop),
    (hasFiniteIntegral_iff_ofReal P).2 ((B 1 one_pos).trans_lt ENNReal.ofReal_lt_top)⟩
  refine ⟨J,fun t p => ?_⟩
  --> t : ℝ;  p : t > 0
  have b := B t p
  --> b : ∫⁻ (x : X), ENNReal.ofReal (1 / ‖u x‖ * f x ^ 2) ≤ ENNReal.ofReal ((K f i + t ^ 2) / (2 * t))
  rw [← ofReal_integral_eq_lintegral_ofReal J P,ENNReal.ofReal_le_ofReal_iff (by unfold K; positivity)] at b
  --> b : ∫ (x : X), 1 / ‖u x‖ * f x ^ 2 ≤ (K f i + t ^ 2) / (2 * t)
  exact (le_div_iff₀' (by positivity)).1 b
def Bd (f g : X → ℝ) (b : ℝ) := Integrable (fun x => g x*f x^2) ∧ mean g f ≤ b
lemma bs {g : Fin 14 → X → ℝ} {b : Fin 14 → ℝ} (H : ∀ i, Bd f (g i) (b i)) : Bd f (fun x => ∑ i, g i x) (∑ i, b i) := by
  simp only [Bd,mean,Finset.sum_mul]
  rw [integral_finset_sum _ fun i _ => (H i).1]
  exact ⟨integrable_finset_sum _ fun i _ => (H i).1,Finset.sum_le_sum fun i _ => (H i).2⟩
lemma one (h : M.IsState f) (i) (a : Space) (t:ℝ) (p:0<t) : Bd f (fun x => 1/‖x i-a‖) ((K f i+t^2)/(2*t)) := by
  have c := cou h i (fun x => x i-a) (by fun_prop) (by intros; simp; /-> x✝ : X;  k✝ : Fin 3  ⊢ x✝ i + s✝ • EuclideanSpace.single k✝ 1 - a = x✝ i - a + s✝ • EuclideanSpace.single k✝ 1 -/ abel)
  --> c : Integrable (fun x => 1 / ‖x i - a‖ * f x ^ 2) volume ∧ ∀ t > 0, 2 * t * mean (fun x => 1 / ‖x i - a‖) f ≤ K f i + t ^ 2
  exact ⟨c.1,(le_div_iff₀' (by positivity)).2 (c.2 t p)⟩
lemma nuc (h : M.IsState f) (i) (t:ℝ) (p:0<t) (l : List (ℝ×Space)) (H : ∀ n∈l, 0≤n.1) :
    Bd f (fun x => (l.map fun n => n.1/‖x i-n.2‖).sum) ((l.map (·.1)).sum*((K f i+t^2)/(2*t))) := by
  induction l with
  --> H : ∀ n ∈ [], 0 ≤ n.1
  --> ⊢ Bd f (fun x => (List.map (fun n => n.1 / ‖x i - n.2‖) []).sum) ((List.map (fun x => x.1) []).sum * ((K f i + t ^ 2) / (2 * t)))
  | nil => simp [Bd,mean]
  | cons a l ih =>
    --> a : ℝ × Space
    --> ih : (∀ n ∈ l, 0 ≤ n.1) → Bd f (fun x => (List.map (fun n => n.1 / ‖x i - n.2‖) l).sum) ((List.map (fun x => x.1) l).sum * ((K f i + t ^ 2) / (2 * t)))
    --> H : ∀ n ∈ a :: l, 0 ≤ n.1
    --> ⊢ Bd f (fun x => (List.map (fun n => n.1 / ‖x i - n.2‖) (a :: l)).sum) ((List.map (fun x => x.1) (a :: l)).sum * ((K f i + t ^ 2) / (2 * t)))
    have b := ih fun n m => H n (by simp [m])
    --> b : Bd f (fun x => (List.map (fun n => n.1 / ‖x i - n.2‖) l).sum) ((List.map (fun x => x.1) l).sum * ((K f i + t ^ 2) / (2 * t)))
    have c := one h i a.2 t p
    --> c : Bd f (fun x => 1 / ‖x i - a.2‖) ((K f i + t ^ 2) / (2 * t))
    have d := c.1.const_mul a.1
    --> d : Integrable (fun x => a.1 * ((fun x => 1 / ‖x i - a.2‖) x * f x ^ 2)) volume
    have e := mul_le_mul_of_nonneg_left c.2 (H a (by simp))
    --> e : a.1 * mean (fun x => 1 / ‖x i - a.2‖) f ≤ a.1 * ((K f i + t ^ 2) / (2 * t))
    rw [mean,← integral_const_mul] at e
    --> e : ∫ (a_1 : Fin 14 → Space), a.1 * (1 / ‖a_1 i - a.2‖ * f a_1 ^ 2) ≤ a.1 * ((K f i + t ^ 2) / (2 * t))
    simp only [← mul_assoc,mul_one_div] at d e
    --> d : Integrable (fun x => a.1 / ‖x i - a.2‖ * f x ^ 2) volume
    --> e : ∫ (a_1 : Fin 14 → Space), a.1 / ‖a_1 i - a.2‖ * f a_1 ^ 2 ≤ a.1 * ((K f i + t ^ 2) / (2 * t))
    simp only [Bd,mean,List.map_cons,List.sum_cons,add_mul]
    --> ⊢ Integrable (fun x => a.1 / ‖x i - a.2‖ * f x ^ 2 + (List.map (fun n => n.1 / ‖x i - n.2‖) l).sum * f x ^ 2) volume ∧ ∫ (x : Fin 14 → Space), a.1 / ‖x i - a.2‖ * f x ^ 2 + (List.map (fun n => n.1 / ‖x i - n.2‖) l).sum * f x ^ 2 ≤ a.1 * ((K f i + t ^ 2) / (2 * t)) + (List.map (fun x => x.1) l).sum * ((K f i + t ^ 2) / (2 * t))
    rw [integral_add d b.1]
    --> ⊢ … ∧ (∫ (a_1 : X), a.1 / ‖a_1 i - a.2‖ * f a_1 ^ 2) + ∫ (a : X), (fun x => …) a * f a ^ 2 ≤ …
    exact ⟨d.add b.1,add_le_add e b.2⟩
def A (x : X) := ∑ i, (nuclei.map fun n => n.1/‖x i-n.2‖).sum
abbrev W : X → ℝ := pairSum fun r => 1/r
def T (f : X → ℝ) := ∑ i, K f i
lemma ab (h : M.IsState f) (t:ℝ) (p:0<t) : Bd f A (15*((T f+14*t^2)/(2*t))) := by
  have b := bs fun i => nuc h i t p nuclei (by simp [nuclei])
  --> b : Bd f (fun x => ∑ i, (List.map (fun n => n.1 / ‖x i - n.2‖) nuclei).sum) (∑ i, (List.map (fun x => x.1) nuclei).sum * ((K f i + t ^ 2) / (2 * t)))
  refine ⟨b.1,b.2.trans_eq ?_⟩
  --> ⊢ ∑ i, (List.map (fun x => x.1) nuclei).sum * ((K f i + t ^ 2) / (2 * t)) = 15 * ((T f + 14 * t ^ 2) / (2 * t))
  rw [← Finset.mul_sum,← Finset.sum_div,Finset.sum_add_distrib]
  --> ⊢ … * ((∑ x, K f x + ∑ x, t ^ 2) / (2 * t)) = 15 * ((T f + 14 * t ^ 2) / (2 * t))
  norm_num [nuclei,T]
lemma en (h : M.IsState f) : M.energy f=T f/2+(mean W f-mean A f+nuclearRepulsion nuclei) := by
  have w : Integrable fun x => W x*f x^2 := by
    simp only [W,pairSum,Finset.sum_mul]
    --> ⊢ Integrable (fun x => ∑ x_1, ∑ i < x_1, 1 / ‖x x_1 - x i‖ * f x ^ 2) volume
    refine integrable_finset_sum _ fun i _ => integrable_finset_sum _ fun j m => ?_
    --> i : Fin 14;  x✝ : i ∈ Finset.univ;  j : Fin 14;  m : j ∈ Finset.Iio i
    --> ⊢ Integrable (fun x => 1 / ‖x i - x j‖ * f x ^ 2) volume
    exact (cou h i (fun x => x i-x j) (by fun_prop) (by intros; simp [(Finset.mem_Iio.1 m).ne]; abel)).1
  have a := (ab h 1 one_pos).1
  --> a : Integrable (fun x => A x * f x ^ 2) volume
  have r := iq h (continuous_const (y:=nuclearRepulsion nuclei))
  --> r : Integrable (fun x => nuclearRepulsion nuclei * f x ^ 2) volume
  have k (i) := integrable_finset_sum .univ fun k _ => ik h (ee i k)
  --> k : ∀ (i : Fin 14), Integrable (fun a => ∑ i_1, (fderiv ℝ f a) (ee i i_1) ^ 2) volume
  have e := integral_add' ((integrable_finset_sum .univ fun i _ => k i).div_const 2) ((w.sub a).add r)
  --> e : ∫ (a : X), ((fun x => (∑ i, ∑ i_1, (fderiv ℝ f x) (ee i i_1) ^ 2) / 2) + (((fun x => W x * f x ^ 2) - fun x => A x * f x ^ 2) + fun x => nuclearRepulsion nuclei * f x ^ 2)) a = (∫ (a : X), (∑ i, ∑ i_1, (fderiv ℝ f a) (ee i i_1) ^ 2) / 2) + ∫ (a : X), (((fun x => W x * f x ^ 2) - fun x => A x * f x ^ 2) + fun x => nuclearRepulsion nuclei * f x ^ 2) a
  rw [integral_add' (w.sub a) r,integral_sub' w a,integral_const_mul,h.2.2.2,mul_one,integral_div,integral_finset_sum _ fun i _ => k i] at e
  --> e : … = (∑ i, ∫ (a : X), …) / 2 + (((∫ (a : X), W a * f a ^ 2) - ∫ (a : X), A a * f a ^ 2) + nuclearRepulsion nuclei)
  simp only [fun i => integral_finset_sum .univ fun k _ => ik h (ee i k)] at e
  --> e : … = (∑ x, ∑ i, ∫ (a : X), (fderiv ℝ f a) (ee x i) ^ 2) / 2 + (((∫ (x : X), W x * f x ^ 2) - ∫ (x : X), A x * f x ^ 2) + nuclearRepulsion nuclei)
  refine Eq.trans (integral_congr_ae (.of_forall fun x => ?_)) e
  --> x : Fin 14 → Space
  --> ⊢ (fun x => kinetic M.mass f x + M.potential x * f x ^ 2) x = ((fun x => (∑ i, ∑ i_1, (fderiv ℝ f x) (ee i i_1) ^ 2) / 2) + (((fun x => W x * f x ^ 2) - fun x => A x * f x ^ 2) + fun x => nuclearRepulsion nuclei * f x ^ 2)) x
  simp only [M,molecule,kinetic,coulomb,W,A,pairSum,ee,Pi.add_apply,Pi.sub_apply,Finset.sum_sub_distrib,← Finset.sum_div]
  ring
lemma db (h : M.IsState f) : directEnergy f ≤ 7*(T f+12600)/60 := by
  have b (x:X) : mean (fun y => ∑ i, ∑ j, 1/‖x i-y j‖) f ≤ 14*((T f+12600)/60) := by
    have b := (bs fun i => bs fun j => one h j (x i) 30 (by norm_num)).2
    --> b : mean (fun x_1 => ∑ i, ∑ i_1, 1 / ‖x_1 i_1 - x i‖) f ≤ ∑ i, ∑ i, (K f i + 30 ^ 2) / (2 * 30)
    simp only [norm_sub_rev (x _)]
    --> ⊢ mean (fun y => ∑ x_1, ∑ x_2, 1 / ‖y x_2 - x x_1‖) f ≤ 14 * ((T f + 12600) / 60)
    refine b.trans_eq ?_
    --> ⊢ ∑ i, ∑ i, (K f i + 30 ^ 2) / (2 * 30) = 14 * ((T f + 12600) / 60)
    norm_num [← Finset.sum_div,Finset.sum_add_distrib,T]
    try ring
  have c := integral_mono_of_nonneg (.of_forall fun x => by dsimp only [mean,Pi.zero_apply]; positivity) (iq h continuous_const)
    (.of_forall fun x => mul_le_mul_of_nonneg_right (b x) (sq_nonneg (f x)))
  --> c : ∫ (a : X), mean (fun y => ∑ i, ∑ j, 1 / ‖a i - y j‖) f * f a ^ 2 ≤ ∫ (a : X), 14 * ((T f + 12600) / 60) * f a ^ 2
  rw [integral_const_mul,h.2.2.2] at c
  --> c : ∫ (a : X), mean (fun y => ∑ i, ∑ j, 1 / ‖a i - y j‖) f * f a ^ 2 ≤ 14 * ((T f + 12600) / 60) * 1
  rw [directEnergy,mean]; /-> ⊢ (∫ (x : Fin 14 → Space), mean (fun y => ∑ i, ∑ j, 1 / ‖x i - y j‖) f * f x ^ 2) / 2 ≤ 7 * (T f + 12600) / 60 -/ linarith
lemma sc (h : M.IsState f) (s:ℝ) (p:0<s) : ∃ g, M.IsState g ∧ T g=s^2*T f ∧
    ∀ V : X → ℝ, (∀ x, V x=s*V (s • x)) → mean V g=s*mean V f := by
  let c := √(s^Module.finrank ℝ X)
  have C (g:X → ℝ) : ∫ x, c^2*g (s • x) = ∫ x, g x := by
    rw [integral_const_mul,Measure.integral_comp_smul_of_nonneg volume g s (hR:=p.le),Real.sq_sqrt (by positivity),smul_eq_mul]
    --> ⊢ s ^ Module.finrank ℝ X * ((s ^ Module.finrank ℝ X)⁻¹ * ∫ (x : X), g x) = ∫ (x : X), g x
    field_simp
  refine ⟨fun x => c*f (s • x),⟨contDiff_const.mul (h.1.comp (contDiff_const_smul s)),(h.2.1.comp_smul p.ne').mul_left,?_,?_⟩,?_,?_⟩
  --> ⊢ M.Allowed fun x => c * f (s • x)
  · intro i j a b x
    --> i j : Fin 14;  a : i ≠ j;  b : ↑i < 7 ↔ ↑j < 7;  x : Fin 14 → Space
    --> ⊢ (fun x => c * f (s • x)) (x ∘ ⇑(Equiv.swap i j)) = -(fun x => c * f (s • x)) x
    exact (congrArg (c*·) (h.2.2.1 i j a b (s • x))).trans (mul_neg _ _)
  --> ⊢ ∫ (x : Fin 14 → Space), (fun x => c * f (s • x)) x ^ 2 = 1
  · simp only [mul_pow]; /-> ⊢ ∫ (x : Fin 14 → Space), c ^ 2 * f (s • x) ^ 2 = 1 -/ exact (C fun x => f x^2).trans h.2.2.2
  --> ⊢ (T fun x => c * f (s • x)) = s ^ 2 * T f
  · simp only [T,K,Finset.mul_sum]
    --> ⊢ ∑ i, ∑ k, ∫ (x : X), (fderiv ℝ (fun x => c * f (s • x)) x) (ee i k) ^ 2 = ∑ x, ∑ i, s ^ 2 * ∫ (x_1 : X), (fderiv ℝ f x_1) (ee x i) ^ 2
    refine Finset.sum_congr rfl fun i _ => Finset.sum_congr rfl fun k _ => ?_
    --> i : Fin 14;  x✝¹ : i ∈ Finset.univ;  k : Fin 3;  x✝ : k ∈ Finset.univ
    --> ⊢ ∫ (x : X), (fderiv ℝ (fun x => c * f (s • x)) x) (ee i k) ^ 2 = s ^ 2 * ∫ (x : X), (fderiv ℝ f x) (ee i k) ^ 2
    rw [← C fun x => fderiv ℝ f x (ee i k)^2,← integral_const_mul]
    --> ⊢ … = ∫ (a : X), s ^ 2 * (c ^ 2 * (fderiv ℝ f (s • a)) (ee i k) ^ 2)
    congr 1; ext x
    --> x : X
    --> ⊢ (fderiv ℝ (fun x => c * f (s • x)) x) (ee i k) ^ 2 = s ^ 2 * (c ^ 2 * (fderiv ℝ f (s • x)) (ee i k) ^ 2)
    have d : HasFDerivAt (fun x => c*f (s • x)) _ x := ((h.1.differentiable (by simp) (s • x)).hasFDerivAt.comp x ((hasFDerivAt_id (𝕜:=ℝ) x).const_smul s)).const_mul c
    --> d : HasFDerivAt (fun x => c * f (s • x)) (c • fderiv ℝ f (s • x) ∘SL (s • ContinuousLinearMap.id ℝ X)) x
    rw [d.fderiv]; simp; /-> ⊢ (c * (s * (fderiv ℝ f (s • x)) (ee i k))) ^ 2 = s ^ 2 * (c ^ 2 * (fderiv ℝ f (s • x)) (ee i k) ^ 2) -/ ring
  --> ⊢ ∀ (V : X → ℝ), (∀ (x : X), V x = s * V (s • x)) → (mean V fun x => c * f (s • x)) = s * mean V f
  · intro V H
    --> V : X → ℝ;  H : ∀ (x : X), V x = s * V (s • x)
    rw [mean,mean,← C fun x => V x*f x^2,← integral_const_mul]
    --> ⊢ ∫ (x : Fin 14 → Space), V x * (c * f (s • x)) ^ 2 = ∫ (a : X), s * (c ^ 2 * (V (s • a) * f (s • a) ^ 2))
    congr 1; ext x; rw [H x]; /-> x : Fin 14 → Space  ⊢ s * V (s • x) * (c * f (s • x)) ^ 2 = s * (c ^ 2 * (V (s • x) * f (s • x) ^ 2)) -/ ring
lemma ex : ∃ f, M.IsState f := …  -- left out, as it's proved elsewhere
lemma key (h : M.IsState f) (e : M.energy f ≤ M.groundEnergy+1e-14) :
    -2940.001 ≤ mean W f-directEnergy f ∧ mean W f-directEnergy f ≤ 1575.0005 := by
  have w (f) : 0≤ mean W f := by unfold mean W pairSum; /-> ⊢ 0 ≤ ∫ (x : Fin 14 → Space), (∑ i, ∑ j < i, (fun r => 1 / r) ‖x i - x j‖) * f x ^ 2 -/ positivity
  have d : 0≤directEnergy f := by unfold directEnergy mean; /-> ⊢ 0 ≤ (∫ (x : Fin 14 → Space), (fun x => ∫ (x_1 : Fin 14 → Space), (fun y => ∑ i, ∑ j, 1 / ‖x i - y j‖) x_1 * f x_1 ^ 2) x * f x ^ 2) / 2 -/ positivity
  have B : BddBelow (M.energy '' {f | M.IsState f}) := ⟨nuclearRepulsion nuclei-1575,by
    --> ⊢ nuclearRepulsion nuclei - 1575 ∈ lowerBounds (M.energy '' {f | M.IsState f})
    rintro _ ⟨g,h,rfl⟩
    --> g : (Fin 14 → Space) → ℝ;  h : g ∈ {f | M.IsState f}  ⊢ nuclearRepulsion nuclei - 1575 ≤ M.energy g
    linarith [en h,w g,(ab h 15 (by norm_num)).2]⟩
  have L (s:ℝ) (p:0<s) : M.groundEnergy ≤ s^2*T f/2+s*mean W f+nuclearRepulsion nuclei := by
    obtain ⟨g,G,t,v⟩ := sc h s p
    --> g : (Fin 14 → Space) → ℝ;  G : M.IsState g;  t : T g = s ^ 2 * T f
    --> v : ∀ (V : X → ℝ), (∀ (x : X), V x = s * V (s • x)) → mean V g = s * mean V f
    have l : M.groundEnergy ≤ M.energy g := csInf_le B ⟨g,G,rfl⟩
    have a : 0≤ mean A g := by
      simp only [mean,A,nuclei,List.map_cons,List.map_nil,List.sum_cons,List.sum_nil]; /-> ⊢ 0 ≤ ∫ (x : Fin 14 → Space), (∑ i, (3 / ‖x i - !₂[-3.233, 0, -1.085]‖ + (7 / ‖x i - !₂[0, 0, 0.451]‖ + (3 / ‖x i - !₂[3.233, 0, -1.085]‖ + (1 / ‖x i - !₂[0, 1.513, 1.675]‖ + (1 / ‖x i - !₂[0, -1.513, 1.675]‖ + 0)))))) * g x ^ 2 -/ positivity
    have q := v W fun x => by
      --> x : X  ⊢ W x = s * W (s • x)
      simp only [W,pairSum,Finset.mul_sum,Pi.smul_apply,← smul_sub,norm_smul,Real.norm_of_nonneg p.le,one_div,mul_inv,mul_inv_cancel_left₀ p.ne']
    --> q : mean W g = s * mean W f
    linarith [en G]
  have c : Continuous fun s:ℝ => s^2*T f/2+s*mean W f+nuclearRepulsion nuclei := by fun_prop
  have z := ge_of_tendsto ((c.tendsto 0).mono_left (nhdsWithin_le_nhds (s:=Set.Ioi 0))) (eventually_nhdsWithin_of_forall L)
  --> z : M.groundEnergy ≤ 0 ^ 2 * T f / 2 + 0 * mean W f + nuclearRepulsion nuclei
  constructor <;> linarith [en h,w f,db h,(ab h 15 (by norm_num)).2,(ab h 30 (by norm_num)).2]
theorem main : Facts → Claim (-2940.001) ∧ ¬Claim (1575.001) := by
  intro _
  --> a✝ : Facts
  let S := {a:ℝ | ∃ e>0, ∀ f, M.IsState f → M.energy f ≤ M.groundEnergy+e → a ≤ mean W f-directEnergy f}
  have m : -2940.001∈S := ⟨1e-14,by norm_num,fun f h e => (key h e).1⟩
  have u : ∀ a∈S, a≤1575.0005 := by
    rintro a ⟨e,p,H⟩
    --> a e : ℝ;  p : e > 0
    --> H : ∀ (f : (Fin 14 → Space) → ℝ), M.IsState f → M.energy f ≤ M.groundEnergy + e → a ≤ mean W f - directEnergy f
    obtain ⟨_,⟨f,h,rfl⟩,l⟩ := Real.lt_sInf_add_pos (Set.Nonempty.image M.energy (s:={f | M.IsState f}) ex) (lt_min p (show (0:ℝ)<1e-14 by norm_num))
    --> f : (Fin 14 → Space) → ℝ;  h : f ∈ {f | M.IsState f}
    --> l : M.energy f < sInf (M.energy '' {f | M.IsState f}) + min e 1e-14
    exact (H f h (l.le.trans (add_le_add le_rfl (min_le_left _ _)))).trans (key h (l.le.trans (add_le_add le_rfl (min_le_right _ _)))).2
  refine ⟨le_csSup ⟨_,u⟩ m,fun h => ?_⟩
  --> h : Claim 1575.001  ⊢ False
  have q : quantity≤1575.0005 := csSup_le ⟨_,m⟩ u
  unfold Claim at h; /-> h : 1575.001 ≤ quantity -/ linarith
```
